# The shift of B₂NH₂⁺ in a plasma: bounds proved in Lean

## Problem

I want rigorous lower and upper bounds on the change in the ground-state energy of the ion B₂NH₂⁺ (SMILES [B+]=NB) in a distorted geometry when it is put in a plasma, in hartree. Between every two charges, 1/r becomes exp(−μr)/r, as in Debye's theory, with μ = 0.041 per bohr. The change is the energy with this screening minus that without it. Otherwise the Hamiltonian is the nonrelativistic Coulomb one, with fixed point nuclei, and the energy includes their repulsion. The Lean file below gives their positions in bohr.

## Result

The exact value is between -11.206536 and 2.7599121.

## The claim in Lean 4

```lean
import Mathlib

open MeasureTheory

abbrev Space := EuclideanSpace ℝ (Fin 3)

/-- `N` quantum particles: their masses, their potential energy, and a condition on their wave function. -/
structure Particles (N : ℕ) where
  mass : Fin N → ℝ
  potential : (Fin N → Space) → ℝ
  Allowed : ((Fin N → Space) → ℝ) → Prop

def Particles.IsState {N : ℕ} (S : Particles N) (ψ : (Fin N → Space) → ℝ) : Prop :=
  ContDiff ℝ (⊤ : ℕ∞) ψ ∧ HasCompactSupport ψ ∧ S.Allowed ψ ∧ ∫ x, ψ x ^ 2 = 1

noncomputable def kinetic {N : ℕ} (mass : Fin N → ℝ) (ψ : (Fin N → Space) → ℝ)
    (x : Fin N → Space) : ℝ :=
  ∑ i, ∑ k, fderiv ℝ ψ x (Pi.single i (EuclideanSpace.single k 1)) ^ 2 / (2 * mass i)

noncomputable def Particles.energy {N : ℕ} (S : Particles N) (ψ : (Fin N → Space) → ℝ) : ℝ :=
  ∫ x, (kinetic S.mass ψ x + S.potential x * ψ x ^ 2)

noncomputable def Particles.groundEnergy {N : ℕ} (S : Particles N) : ℝ :=
  sInf (S.energy '' {ψ | S.IsState ψ})

/-- The Pauli principle for electrons, of which the first `up` have spin up and the rest spin down. -/
def Pauli {N : ℕ} (up : ℕ) (ψ : (Fin N → Space) → ℝ) : Prop :=
  ∀ i j : Fin N, i ≠ j → (i.val < up ↔ j.val < up) → ∀ x, ψ (x ∘ Equiv.swap i j) = -ψ x

/-- The Coulomb energy of electrons at `x`, among nuclei given as (charge, position). -/
noncomputable def coulomb {N : ℕ} (nuclei : List (ℝ × Space)) (x : Fin N → Space) : ℝ :=
  ∑ i, ((∑ j ∈ Finset.Iio i, 1 / ‖x i - x j‖) - (nuclei.map fun n => n.1 / ‖x i - n.2‖).sum)

/-- The Coulomb repulsion of the nuclei, with each pair counted once. -/
noncomputable def nuclearRepulsion : List (ℝ × Space) → ℝ
  | [] => 0
  | n :: rest => (rest.map fun m => n.1 * m.1 / ‖n.2 - m.2‖).sum + nuclearRepulsion rest

/-- `N` electrons, `up` of them with spin up, among fixed nuclei. -/
noncomputable def molecule (N up : ℕ) (nuclei : List (ℝ × Space)) : Particles N where
  mass _ := 1
  potential x := coulomb nuclei x + nuclearRepulsion nuclei
  Allowed := Pauli up

/-- The same particles, with a further condition on their wave function. -/
def Particles.restrict {N : ℕ} (S : Particles N) (P : ((Fin N → Space) → ℝ) → Prop) : Particles N :=
  { S with Allowed := fun ψ => S.Allowed ψ ∧ P ψ }

/-- The same particles, with `V` added to their potential energy. -/
def Particles.perturb {N : ℕ} (S : Particles N) (V : (Fin N → Space) → ℝ) : Particles N :=
  { S with potential := fun x => S.potential x + V x }

/-- The energy levels, by the min-max principle. They are counted from 0, with multiplicity. -/
noncomputable def Particles.level {N : ℕ} (S : Particles N) (k : ℕ) : ℝ :=
  sInf {E | ∃ ψ : Fin (k + 1) → (Fin N → Space) → ℝ, ∀ c : Fin (k + 1) → ℝ, ∑ a, c a ^ 2 = 1 →
    S.IsState (∑ a, c a • ψ a) ∧ S.energy (∑ a, c a • ψ a) ≤ E}

noncomputable def mean {N : ℕ} (f ψ : (Fin N → Space) → ℝ) : ℝ :=
  ∫ x, f x * ψ x ^ 2

/-- The value of `A` in the ground state, or its least value if there are several: the lower limit of
`A ψ` as the energy of `ψ` tends to the lowest. -/
noncomputable def Particles.groundValue {N : ℕ} (S : Particles N) (A : ((Fin N → Space) → ℝ) → ℝ) : ℝ :=
  sSup {a | ∃ ε > 0, ∀ ψ, S.IsState ψ → S.energy ψ ≤ S.groundEnergy + ε → a ≤ A ψ}

/-- The repulsion of the nuclei, if two unit charges a distance `r` apart have the energy `v r`. -/
noncomputable def screenedRepulsion (v : ℝ → ℝ) : List (ℝ × Space) → ℝ
  | [] => 0
  | n :: rest => (rest.map fun m => n.1 * m.1 * v ‖n.2 - m.2‖).sum + screenedRepulsion v rest

/-- `molecule`, with `v r` in place of every `1 / r`. -/
noncomputable def screened (v : ℝ → ℝ) (N up : ℕ) (nuclei : List (ℝ × Space)) : Particles N where
  mass _ := 1
  potential x := screenedRepulsion v nuclei +
    ∑ i, ((∑ j ∈ Finset.Iio i, v ‖x i - x j‖) - (nuclei.map fun n => n.1 * v ‖x i - n.2‖).sum)
  Allowed := Pauli up

noncomputable def nuclei : List (ℝ × Space) :=
  [(5, !₂[-0.005, -0.093, -3.184]), (7, !₂[-0.005, 0.108, -0.535]), (5, !₂[0.074, -0.074, 2.57]),
   (1, !₂[-0.164, -1.862, 3.509]), (1, !₂[-0.142, 1.94, 3.308])]

noncomputable def quantity : ℝ :=
  (screened (fun r => Real.exp (-0.041 * r) / r) 18 9 nuclei).groundEnergy -
    (molecule 18 9 nuclei).groundEnergy

def Claim (bound : ℝ) : Prop :=
  bound ≤ quantity
```

## Numerical facts

These assertions were checked in ball arithmetic. The proof assumes them, as the proposition `Facts` about exact real numbers, with their definitions in the namespace `Numerics`. A body of `...` stands for an array in the certificate.

```python
def ff(r: Real) -> Real:
    return (1-exp(-0.041*r))/r
assert 0.038846014 <= ff(sqrt(7.057602))
assert ff(sqrt(7.057602)) <= 0.038846034
assert 0.036522240 <= ff(sqrt(33.115118))
assert ff(sqrt(33.115118)) <= 0.036522260
assert 0.035693643 <= ff(sqrt(47.950891))
assert ff(sqrt(47.950891)) <= 0.035693663
assert 0.035777714 <= ff(sqrt(46.297922))
assert ff(sqrt(46.297922)) <= 0.035777734
assert 0.038492654 <= ff(sqrt(9.680390))
assert ff(sqrt(9.680390)) <= 0.038492674
assert 0.037439167 <= ff(sqrt(20.260117))
assert ff(sqrt(20.260117)) <= 0.037439187
assert 0.037619473 <= ff(sqrt(18.143642))
assert ff(sqrt(18.143642)) <= 0.037619493
assert 0.039337322 <= ff(sqrt(4.135309))
assert ff(sqrt(4.135309)) <= 0.039337342
assert 0.039240262 <= ff(sqrt(4.647496))
assert ff(sqrt(4.647496)) <= 0.039240282
assert 0.037960107 <= ff(sqrt(14.496089))
assert ff(sqrt(14.496089)) <= 0.037960127
```

## Proof

Comments that start with `-->` or `/->` are Lean's own output: what is new in the first goal and its hypotheses before the next tactic, apart from very long entries. In them, … is a subterm that hasn't changed since that goal or hypothesis was last shown.

```lean
noncomputable section
def p0 : Space := !₂[-0.005,-0.093,-3.184]
def p1 : Space := !₂[-0.005,0.108,-0.535]
def p2 : Space := !₂[0.074,-0.074,2.57]
def p3 : Space := !₂[-0.164,-1.862,3.509]
def p4 : Space := !₂[-0.142,1.94,3.308]

lemma nu : nuclei = [(5,p0),(7,p1),(5,p2),(1,p3),(1,p4)] := rfl
def v (r:ℝ) := Real.exp (-0.041*r)/r
def f (r:ℝ) := 1/r-v r
lemma fi {r:ℝ} (h:r≠0) : f r = ∫ t in (0:ℝ)..0.041, Real.exp (-r*t) := by
  rw [intervalIntegral.integral_comp_mul_left Real.exp (neg_ne_zero.2 h),integral_exp,
    show -r*0.041 = -0.041*r by ring]
  --> ⊢ f r = (-r)⁻¹ • (Real.exp (-41e-3 * r) - Real.exp (-r * 0))
  simp only [f,v,mul_zero,Real.exp_zero,smul_eq_mul,inv_neg]; /-> ⊢ 1 / r - Real.exp (-41e-3 * r) / r = -r⁻¹ * (Real.exp (-41e-3 * r) - 1) -/ ring
lemma fz : f 0=0 := by simp [f,v]
lemma fb (x:Space) : 0 ≤ f ‖x‖ ∧ f ‖x‖ ≤ 0.041 := by
  have h := norm_nonneg x
  --> h : 0 ≤ ‖x‖
  rw [f,v,←sub_div]
  --> ⊢ 0 ≤ (1 - Real.exp (-41e-3 * ‖x‖)) / ‖x‖ ∧ (1 - Real.exp (-41e-3 * ‖x‖)) / ‖x‖ ≤ 41e-3
  exact ⟨div_nonneg (sub_nonneg.2 (Real.exp_le_one_iff.2 (by linarith))) h,
    div_le_of_le_mul₀ h (by norm_num) (by linarith [Real.add_one_le_exp (-0.041*‖x‖)])⟩
lemma tri {x y:Space} (h:x≠y) (p:Space) : f ‖x-p‖+f ‖y-p‖ ≤ 0.041+f ‖x-y‖ := by
  by_cases a:‖x-p‖=0
  --> a : ‖x - p‖ = 0
  · rw [a,fz]; /-> ⊢ 0 + f ‖y - p‖ ≤ 41e-3 + f ‖x - y‖ -/ linarith [fb (y-p),fb (x-y)]
  --> a : ¬‖x - p‖ = 0
  by_cases b:‖y-p‖=0
  --> b : ‖y - p‖ = 0
  · rw [b,fz]; /-> ⊢ f ‖x - p‖ + 0 ≤ 41e-3 + f ‖x - y‖ -/ linarith [fb (x-p),fb (x-y)]
  --> b : ¬‖y - p‖ = 0
  have c : ‖x-y‖ ≤ ‖x-p‖+‖y-p‖ := by simpa only [dist_eq_norm] using dist_triangle_right x y p
  have k : (∫ t in (0:ℝ)..0.041, (Real.exp (-‖x-p‖*t)+Real.exp (-‖y-p‖*t)))  ≤  ∫ t in (0:ℝ)..0.041, (1+Real.exp (-‖x-y‖*t)) := by
    refine intervalIntegral.integral_mono_on (by norm_num) (Continuous.intervalIntegrable (by fun_prop) _ _) (Continuous.intervalIntegrable (by fun_prop) _ _) fun t ht => ?_
    --> t : ℝ;  ht : t ∈ Set.Icc 0 41e-3
    --> ⊢ Real.exp (-‖x - p‖ * t) + Real.exp (-‖y - p‖ * t) ≤ 1 + Real.exp (-‖x - y‖ * t)
    have l (z:Space) : 0 ≤ 1-Real.exp (-‖z‖*t) := sub_nonneg.2 (Real.exp_le_one_iff.2 (by nlinarith [norm_nonneg z,ht.1]))
    have : Real.exp (-‖x-p‖*t)*Real.exp (-‖y-p‖*t) ≤ Real.exp (-‖x-y‖*t) := by
      rw [←Real.exp_add,Real.exp_le_exp]; /-> ⊢ -‖x - p‖ * t + -‖y - p‖ * t ≤ -‖x - y‖ * t -/ nlinarith [ht.1]
    linarith [mul_nonneg (l (x-p)) (l (y-p))]
  rw [intervalIntegral.integral_add (Continuous.intervalIntegrable (by fun_prop) _ _) (Continuous.intervalIntegrable (by fun_prop) _ _),intervalIntegral.integral_add (Continuous.intervalIntegrable (by fun_prop) _ _) (Continuous.intervalIntegrable (by fun_prop) _ _),←fi a,←fi b,←fi (norm_ne_zero_iff.2 (sub_ne_zero.2 h))] at k
  --> k : f ‖x - p‖ + f ‖y - p‖ ≤ (∫ (x : ℝ) in 0..41e-3, 1) + f ‖x - y‖
  simpa using k
lemma ane (i j:Fin 18) : ∀ᵐ x:Fin 18→Space, i≠j → x i≠x j := by
  by_cases h:i=j
  --> h : i = j
  · simp [h]
  --> h : ¬i = j
  let L : (Fin 18→Space) →ₗ[ℝ] Space := LinearMap.proj (φ:=fun _=>Space) i
  have := Measure.addHaar_submodule volume (LinearMap.eqLocus L (LinearMap.proj j)) (by
    --> ⊢ L.eqLocus (LinearMap.proj j) ≠ ⊤
    intro k
    --> k : L.eqLocus (LinearMap.proj j) = ⊤  ⊢ False
    obtain ⟨z,hz⟩ := exists_ne (0:Space)
    --> z : Space;  hz : z ≠ 0
    have := Submodule.eq_top_iff'.1 k (Pi.single i z)
    --> this : Pi.single i z ∈ L.eqLocus (LinearMap.proj j)
    simp [L,Ne.symm h,hz] at this)
  --> this : volume ↑(L.eqLocus (LinearMap.proj j)) = 0
  filter_upwards [measure_eq_zero_iff_ae_notMem.1 this] with x hx _ using hx
lemma infs {α:Type} (s:Set α) (a b:α→ℝ) (l u:ℝ) (hu:0 ≤ u) (h:∀x∈s,l ≤ a x-b x ∧ a x-b x ≤ u) : sInf (a '' s)-sInf (b '' s) ≤ u := …  -- left out, as it's proved elsewhere
lemma ints (a b w p:(Fin 18→Space)→ℝ) (l u:ℝ) (hl:l ≤ 0) (hu:0 ≤ u) (m:Measurable w) (h:∀ᵐ x,l ≤ w x ∧ w x ≤ u) (n:∫ x,p x^2=1) (e:∀x,a x=b x+w x*p x^2) : l ≤ (∫ x,a x)-(∫ x,b x) ∧ (∫ x,a x)-(∫ x,b x) ≤ u := by
  have i : Integrable (fun x=>p x^2) := integrable_of_integral_eq_one n
  have j : Integrable (fun x=>w x*p x^2) := i.bdd_mul (c:=u-l) m.aestronglyMeasurable (h.mono fun x hx=>abs_le.2 ⟨by linarith,by linarith⟩)
  simp only [e]
  --> ⊢ l ≤ (∫ (x : Fin 18 → Space), b x + w x * p x ^ 2) - ∫ (x : Fin 18 → Space), b x ∧ (∫ (x : Fin 18 → Space), b x + w x * p x ^ 2) - ∫ (x : Fin 18 → Space), b x ≤ u
  by_cases k:Integrable b
  --> k : Integrable b volume
  · have A := integral_mono_ae (i.const_mul l) j (h.mono fun x hx=>mul_le_mul_of_nonneg_right hx.1 (sq_nonneg _))
    --> A : ∫ (x : Fin 18 → Space), l * p x ^ 2 ≤ ∫ (x : Fin 18 → Space), w x * p x ^ 2
    have B := integral_mono_ae j (i.const_mul u) (h.mono fun x hx=>mul_le_mul_of_nonneg_right hx.2 (sq_nonneg _))
    --> B : ∫ (x : Fin 18 → Space), w x * p x ^ 2 ≤ ∫ (x : Fin 18 → Space), u * p x ^ 2
    rw [integral_const_mul,n] at A B
    --> A : l * 1 ≤ ∫ (x : Fin 18 → Space), w x * p x ^ 2;  B : ∫ (x : Fin 18 → Space), w x * p x ^ 2 ≤ u * 1
    rw [integral_add k j]; /-> ⊢ l ≤ ((∫ (a : Fin 18 → Space), b a) + ∫ (a : Fin 18 → Space), w a * p a ^ 2) - ∫ (x : Fin 18 → Space), b x ∧ ((∫ (a : Fin 18 → Space), b a) + ∫ (a : Fin 18 → Space), w a * p a ^ 2) - ∫ (x : Fin 18 → Space), b x ≤ u -/ constructor <;> linarith
  --> k : ¬Integrable b volume
  have q : ¬Integrable (fun x=>b x+w x*p x^2) := fun q=>k ((integrable_add_iff_integrable_left' j).1 q)
  simp [integral_undef k,integral_undef q,hl,hu]
def U (x:Space) := 5*f ‖x-p0‖+7*f ‖x-p1‖+5*f ‖x-p2‖+f ‖x-p3‖+f ‖x-p4‖
def C := 35*f ‖p0-p1‖+25*f ‖p0-p2‖+5*f ‖p0-p3‖+5*f ‖p0-p4‖+35*f ‖p1-p2‖+7*f ‖p1-p3‖+7*f ‖p1-p4‖+5*f ‖p2-p3‖+5*f ‖p2-p4‖+1*f ‖p3-p4‖
def W (x:Fin 18→Space) := (∑ i,(U (x i)-∑ j∈Finset.Iio i,f ‖x i-x j‖))-C
lemma we (x) : (screened v 18 9 nuclei).potential x=(molecule 18 9 nuclei).potential x+W x := by
  have a : screenedRepulsion v nuclei=nuclearRepulsion nuclei-C := by
    simp [nu,screenedRepulsion,nuclearRepulsion,C,f]; ring
  have b (y:Space) : U y=(nuclei.map fun n=>n.1/‖y-n.2‖).sum-(nuclei.map fun n=>n.1*v ‖y-n.2‖).sum := by
    simp [nu,U,f]; /-> ⊢ 5 * (‖y - p0‖⁻¹ - v ‖y - p0‖) + 7 * (‖y - p1‖⁻¹ - v ‖y - p1‖) + 5 * (‖y - p2‖⁻¹ - v ‖y - p2‖) + (‖y - p3‖⁻¹ - v ‖y - p3‖) + (‖y - p4‖⁻¹ - v ‖y - p4‖) = 5 / ‖y - p0‖ + (7 / ‖y - p1‖ + (5 / ‖y - p2‖ + (‖y - p3‖⁻¹ + ‖y - p4‖⁻¹))) - (5 * v ‖y - p0‖ + (7 * v ‖y - p1‖ + (5 * v ‖y - p2‖ + (v ‖y - p3‖ + v ‖y - p4‖)))) -/ ring
  simp only [screened,molecule,coulomb,W,a,b,f,Finset.sum_sub_distrib]; ring
lemma num (h:Facts) : (4.93352401 ≤ C ∧ C ≤ 4.93352801) ∧ ∀x,U x ≤ 0.74967021 := by
  have e (r) : Numerics.ff r=f r := by norm_num [Numerics.ff,f,v,sub_div]
  have d01 : Real.sqrt 7.057602=‖p0-p1‖ := by
    rw [EuclideanSpace.norm_eq]; congr 1; /-> ⊢ 7.057602 = ∑ i, ‖(p0 - p1).ofLp i‖ ^ 2 -/ norm_num [p0,p1,Fin.sum_univ_succ]
  have d02 : Real.sqrt 33.115118=‖p0-p2‖ := by
    rw [EuclideanSpace.norm_eq]; congr 1; /-> ⊢ 33.115118 = ∑ i, ‖(p0 - p2).ofLp i‖ ^ 2 -/ norm_num [p0,p2,Fin.sum_univ_succ]
  have d03 : Real.sqrt 47.950891=‖p0-p3‖ := by
    rw [EuclideanSpace.norm_eq]; congr 1; /-> ⊢ 47.950891 = ∑ i, ‖(p0 - p3).ofLp i‖ ^ 2 -/ norm_num [p0,p3,Fin.sum_univ_succ]
  have d04 : Real.sqrt 46.297922=‖p0-p4‖ := by
    rw [EuclideanSpace.norm_eq]; congr 1; /-> ⊢ 46.297922 = ∑ i, ‖(p0 - p4).ofLp i‖ ^ 2 -/ norm_num [p0,p4,Fin.sum_univ_succ]
  have d12 : Real.sqrt 9.680390=‖p1-p2‖ := by
    rw [EuclideanSpace.norm_eq]; congr 1; /-> ⊢ 9.680390 = ∑ i, ‖(p1 - p2).ofLp i‖ ^ 2 -/ norm_num [p1,p2,Fin.sum_univ_succ]
  have d13 : Real.sqrt 20.260117=‖p1-p3‖ := by
    rw [EuclideanSpace.norm_eq]; congr 1; /-> ⊢ 20.260117 = ∑ i, ‖(p1 - p3).ofLp i‖ ^ 2 -/ norm_num [p1,p3,Fin.sum_univ_succ]
  have d14 : Real.sqrt 18.143642=‖p1-p4‖ := by
    rw [EuclideanSpace.norm_eq]; congr 1; /-> ⊢ 18.143642 = ∑ i, ‖(p1 - p4).ofLp i‖ ^ 2 -/ norm_num [p1,p4,Fin.sum_univ_succ]
  have d23 : Real.sqrt 4.135309=‖p2-p3‖ := by
    rw [EuclideanSpace.norm_eq]; congr 1; /-> ⊢ 4.135309 = ∑ i, ‖(p2 - p3).ofLp i‖ ^ 2 -/ norm_num [p2,p3,Fin.sum_univ_succ]
  have d24 : Real.sqrt 4.647496=‖p2-p4‖ := by
    rw [EuclideanSpace.norm_eq]; congr 1; /-> ⊢ 4.647496 = ∑ i, ‖(p2 - p4).ofLp i‖ ^ 2 -/ norm_num [p2,p4,Fin.sum_univ_succ]
  have d34 : Real.sqrt 14.496089=‖p3-p4‖ := by
    rw [EuclideanSpace.norm_eq]; congr 1; /-> ⊢ 14.496089 = ∑ i, ‖(p3 - p4).ofLp i‖ ^ 2 -/ norm_num [p3,p4,Fin.sum_univ_succ]
  simp only [Facts] at h
  simp only [e,d01,d02,d03,d04,d12,d13,d14,d23,d24,d34] at h
  casesm* _ ∧ _
  --> left✝¹⁹ : 38846014e-9 ≤ f ‖p0 - p1‖;  left✝¹⁸ : f ‖p0 - p1‖ ≤ 38846034e-9
  --> left✝¹⁷ : 36522240e-9 ≤ f ‖p0 - p2‖;  left✝¹⁶ : f ‖p0 - p2‖ ≤ 36522260e-9
  --> left✝¹⁵ : 35693643e-9 ≤ f ‖p0 - p3‖;  left✝¹⁴ : f ‖p0 - p3‖ ≤ 35693663e-9
  --> left✝¹³ : 35777714e-9 ≤ f ‖p0 - p4‖;  left✝¹² : f ‖p0 - p4‖ ≤ 35777734e-9
  --> left✝¹¹ : 38492654e-9 ≤ f ‖p1 - p2‖;  left✝¹⁰ : f ‖p1 - p2‖ ≤ 38492674e-9
  --> left✝⁹ : 37439167e-9 ≤ f ‖p1 - p3‖;  left✝⁸ : f ‖p1 - p3‖ ≤ 37439187e-9
  --> left✝⁷ : 37619473e-9 ≤ f ‖p1 - p4‖;  left✝⁶ : f ‖p1 - p4‖ ≤ 37619493e-9
  --> left✝⁵ : 39337322e-9 ≤ f ‖p2 - p3‖;  left✝⁴ : f ‖p2 - p3‖ ≤ 39337342e-9
  --> left✝³ : 39240262e-9 ≤ f ‖p2 - p4‖;  left✝² : f ‖p2 - p4‖ ≤ 39240282e-9
  --> left✝¹ : 37960107e-9 ≤ f ‖p3 - p4‖;  left✝ : f ‖p3 - p4‖ ≤ 37960127e-9;  right✝ : True
  refine ⟨by unfold C; constructor <;> linarith,fun x=>?_⟩
  --> x : Space
  have a := tri (x:=p0) (y:=p2) (by norm_num [p0,p2]) x
  --> a : f ‖p0 - x‖ + f ‖p2 - x‖ ≤ 41e-3 + f ‖p0 - p2‖
  have b := tri (x:=p1) (y:=p3) (by norm_num [p1,p3]) x
  --> b : f ‖p1 - x‖ + f ‖p3 - x‖ ≤ 41e-3 + f ‖p1 - p3‖
  have c := tri (x:=p1) (y:=p4) (by norm_num [p1,p4]) x
  --> c : f ‖p1 - x‖ + f ‖p4 - x‖ ≤ 41e-3 + f ‖p1 - p4‖
  simp only [norm_sub_rev _ x] at a b c
  --> a : f ‖x - p0‖ + f ‖x - p2‖ ≤ 41e-3 + f ‖p0 - p2‖;  b : f ‖x - p1‖ + f ‖x - p3‖ ≤ 41e-3 + f ‖p1 - p3‖
  --> c : f ‖x - p1‖ + f ‖x - p4‖ ≤ 41e-3 + f ‖p1 - p4‖
  unfold U; /-> ⊢ 5 * f ‖x - p0‖ + 7 * f ‖x - p1‖ + 5 * f ‖x - p2‖ + f ‖x - p3‖ + f ‖x - p4‖ ≤ 0.74967021 -/ linarith [fb (x-p1)]
lemma cnt (a:Fin 18→ℝ) : ∑ i,∑ j∈Finset.Iio i,(a i+a j)=17*∑ i,a i := by
  have e (i:Fin 18) : Finset.Iio i=Finset.univ.filter (fun j:Fin 18=>j.val < i.val) := by ext; simp
  simp only [e,Finset.sum_filter,Fin.sum_univ_succ,Fin.sum_univ_zero,Fin.val_succ,Fin.val_zero]
  norm_num; ring
lemma wb (h:Facts) : ∀ᵐ x, -11.206536 ≤ W x ∧ W x ≤ 2.759912 := by
  obtain ⟨c,u⟩ := num h
  --> c : 4.93352401 ≤ C ∧ C ≤ 4.93352801;  u : ∀ (x : Space), U x ≤ 0.74967021
  filter_upwards [ae_all_iff.2 fun i=>ae_all_iff.2 (ane i)] with x hx
  --> x : Fin 18 → Space;  hx : ∀ (i i_1 : Fin 18), i ≠ i_1 → x i ≠ x i_1
  have a : 17*∑ i,(U (x i)/19-0.0205) ≤ ∑ i,∑ j∈Finset.Iio i,f ‖x i-x j‖ := by
    rw [←cnt]
    --> ⊢ ∑ i, ∑ j < i, (U (x i) / 19 - 205e-4 + (U (x j) / 19 - 205e-4)) ≤ ∑ i, ∑ j < i, f ‖x i - x j‖
    refine Finset.sum_le_sum fun i _=>Finset.sum_le_sum fun j hj=>?_
    --> i : Fin 18;  x✝ : i ∈ Finset.univ;  j : Fin 18;  hj : j ∈ Finset.Iio i
    --> ⊢ U (x i) / 19 - 205e-4 + (U (x j) / 19 - 205e-4) ≤ f ‖x i - x j‖
    have t := tri (hx i j (Finset.mem_Iio.1 hj).ne')
    --> t : ∀ (p : Space), f ‖x i - p‖ + f ‖x j - p‖ ≤ 41e-3 + f ‖x i - x j‖
    unfold U; /-> ⊢ (5 * f ‖x i - p0‖ + 7 * f ‖x i - p1‖ + 5 * f ‖x i - p2‖ + f ‖x i - p3‖ + f ‖x i - p4‖) / 19 - 205e-4 + ((5 * f ‖x j - p0‖ + 7 * f ‖x j - p1‖ + 5 * f ‖x j - p2‖ + f ‖x j - p3‖ + f ‖x j - p4‖) / 19 - 205e-4) ≤ f ‖x i - x j‖ -/ linarith [t p0,t p1,t p2,t p3,t p4]
  have b : ∑ i,∑ j∈Finset.Iio i,f ‖x i-x j‖ ≤ 17*∑ i:Fin 18,(0.0205:ℝ) := by
    rw [←cnt]
    --> ⊢ ∑ i, ∑ j < i, f ‖x i - x j‖ ≤ ∑ i, ∑ j < i, (205e-4 + 205e-4)
    exact Finset.sum_le_sum fun i _=>Finset.sum_le_sum fun j _=>by linarith [fb (x i-x j)]
  have d : 0 ≤ ∑ i,U (x i) := Finset.sum_nonneg fun i _=>by
    --> i : Fin 18;  x✝ : i ∈ Finset.univ  ⊢ 0 ≤ U (x i)
    have t (p) := (fb (x i-p)).1
    --> t : ∀ (p : Space), 0 ≤ f ‖x i - p‖
    unfold U; /-> ⊢ 0 ≤ 5 * f ‖x i - p0‖ + 7 * f ‖x i - p1‖ + 5 * f ‖x i - p2‖ + f ‖x i - p3‖ + f ‖x i - p4‖ -/ linarith [t p0,t p1,t p2,t p3,t p4]
  have e := Finset.sum_le_sum (s:=Finset.univ) fun i _=>u (x i)
  --> e : ∑ i, U (x i) ≤ ∑ i, 0.74967021
  simp only [W,Finset.sum_sub_distrib,←Finset.sum_div,Finset.sum_const,Finset.card_univ,Fintype.card_fin,nsmul_eq_mul,Nat.cast_ofNat] at a b e ⊢
  --> a : 17 * ((∑ i, U (x i)) / 19 - 18 * 205e-4) ≤ ∑ i, ∑ j < i, f ‖x i - x j‖
  --> b : ∑ i, ∑ j < i, f ‖x i - x j‖ ≤ 17 * (18 * 205e-4);  e : ∑ i, U (x i) ≤ 18 * 0.74967021
  --> ⊢ -11.206536 ≤ ∑ x_1, U (x x_1) - ∑ x_1, ∑ j < x_1, f ‖x x_1 - x j‖ - C ∧ ∑ x_1, U (x x_1) - ∑ x_1, ∑ j < x_1, f ‖x x_1 - x j‖ - C ≤ 2.759912
  constructor <;> linarith
theorem main : Facts → Claim (-11.206536) ∧ ¬Claim (2.7599121) := by
  intro h
  --> h : Facts
  let A := screened v 18 9 nuclei
  let B := molecule 18 9 nuclei
  let s := {p | B.IsState p}
  have k (p) (hp:p∈s) : -11.206536 ≤ A.energy p-B.energy p ∧ A.energy p-B.energy p ≤ 2.759912 := by
    refine ints _ _ W p _ _ (by norm_num) (by norm_num) (by unfold W U f v; fun_prop) (wb h) hp.2.2.2 fun x=>?_
    --> x : Fin 18 → Space
    --> ⊢ kinetic A.mass p x + A.potential x * p x ^ 2 = kinetic B.mass p x + B.potential x * p x ^ 2 + W x * p x ^ 2
    rw [show A.potential x=B.potential x+W x from we x,show A.mass=B.mass from rfl]; /-> ⊢ kinetic B.mass p x + (B.potential x + W x) * p x ^ 2 = … -/ ring
  have a := infs s _ _ _ _ (by norm_num) k
  --> a : sInf (A.energy '' s) - sInf (B.energy '' s) ≤ 2.759912
  have b := infs s B.energy A.energy (-2.759912) (-(-11.206536)) (by norm_num) fun p hp=>by constructor <;> linarith [k p hp]
  --> b : sInf (B.energy '' s) - sInf (A.energy '' s) ≤ - -11.206536
  have q : quantity=sInf (A.energy '' s)-sInf (B.energy '' s) := rfl
  simp only [Claim,not_le]; /-> ⊢ -11.206536 ≤ quantity ∧ quantity < 2.7599121 -/ constructor <;> linarith
```
